# BeLiH₂⁺: ³Δ: bounds proved in Lean

## Problem

I want rigorous lower and upper bounds on the lowest energy, in hartree, of the cluster BeLiH₂⁺, among states with the symmetry ³Δ (total spin 1, orbital angular momentum ±2 about the axis). The Hamiltonian is the nonrelativistic Coulomb one, with fixed point nuclei, and the energy includes their repulsion. The Lean file below gives their positions in bohr.

## Result

The exact value is between -71.07716 and 6.66686.

## The claim in Lean 4

```lean
import Mathlib

open MeasureTheory

abbrev Space := EuclideanSpace ℝ (Fin 3)

/-- `N` quantum particles: their masses, their potential energy, and a condition on their wave function. -/
structure Particles (N : ℕ) where
  mass : Fin N → ℝ
  potential : (Fin N → Space) → ℝ
  Allowed : ((Fin N → Space) → ℝ) → Prop

def Particles.IsState {N : ℕ} (S : Particles N) (ψ : (Fin N → Space) → ℝ) : Prop :=
  ContDiff ℝ (⊤ : ℕ∞) ψ ∧ HasCompactSupport ψ ∧ S.Allowed ψ ∧ ∫ x, ψ x ^ 2 = 1

noncomputable def kinetic {N : ℕ} (mass : Fin N → ℝ) (ψ : (Fin N → Space) → ℝ)
    (x : Fin N → Space) : ℝ :=
  ∑ i, ∑ k, fderiv ℝ ψ x (Pi.single i (EuclideanSpace.single k 1)) ^ 2 / (2 * mass i)

noncomputable def Particles.energy {N : ℕ} (S : Particles N) (ψ : (Fin N → Space) → ℝ) : ℝ :=
  ∫ x, (kinetic S.mass ψ x + S.potential x * ψ x ^ 2)

noncomputable def Particles.groundEnergy {N : ℕ} (S : Particles N) : ℝ :=
  sInf (S.energy '' {ψ | S.IsState ψ})

/-- The Pauli principle for electrons, of which the first `up` have spin up and the rest spin down. -/
def Pauli {N : ℕ} (up : ℕ) (ψ : (Fin N → Space) → ℝ) : Prop :=
  ∀ i j : Fin N, i ≠ j → (i.val < up ↔ j.val < up) → ∀ x, ψ (x ∘ Equiv.swap i j) = -ψ x

/-- The Coulomb energy of electrons at `x`, among nuclei given as (charge, position). -/
noncomputable def coulomb {N : ℕ} (nuclei : List (ℝ × Space)) (x : Fin N → Space) : ℝ :=
  ∑ i, ((∑ j ∈ Finset.Iio i, 1 / ‖x i - x j‖) - (nuclei.map fun n => n.1 / ‖x i - n.2‖).sum)

/-- The Coulomb repulsion of the nuclei, with each pair counted once. -/
noncomputable def nuclearRepulsion : List (ℝ × Space) → ℝ
  | [] => 0
  | n :: rest => (rest.map fun m => n.1 * m.1 / ‖n.2 - m.2‖).sum + nuclearRepulsion rest

/-- `N` electrons, `up` of them with spin up, among fixed nuclei. -/
noncomputable def molecule (N up : ℕ) (nuclei : List (ℝ × Space)) : Particles N where
  mass _ := 1
  potential x := coulomb nuclei x + nuclearRepulsion nuclei
  Allowed := Pauli up

/-- The same particles, with a further condition on their wave function. -/
def Particles.restrict {N : ℕ} (S : Particles N) (P : ((Fin N → Space) → ℝ) → Prop) : Particles N :=
  { S with Allowed := fun ψ => S.Allowed ψ ∧ P ψ }

/-- The same particles, with `V` added to their potential energy. -/
def Particles.perturb {N : ℕ} (S : Particles N) (V : (Fin N → Space) → ℝ) : Particles N :=
  { S with potential := fun x => S.potential x + V x }

/-- The energy levels, by the min-max principle. They are counted from 0, with multiplicity. -/
noncomputable def Particles.level {N : ℕ} (S : Particles N) (k : ℕ) : ℝ :=
  sInf {E | ∃ ψ : Fin (k + 1) → (Fin N → Space) → ℝ, ∀ c : Fin (k + 1) → ℝ, ∑ a, c a ^ 2 = 1 →
    S.IsState (∑ a, c a • ψ a) ∧ S.energy (∑ a, c a • ψ a) ≤ E}

noncomputable def mean {N : ℕ} (f ψ : (Fin N → Space) → ℝ) : ℝ :=
  ∫ x, f x * ψ x ^ 2

/-- The value of `A` in the ground state, or its least value if there are several: the lower limit of
`A ψ` as the energy of `ψ` tends to the lowest. -/
noncomputable def Particles.groundValue {N : ℕ} (S : Particles N) (A : ((Fin N → Space) → ℝ) → ℝ) : ℝ :=
  sSup {a | ∃ ε > 0, ∀ ψ, S.IsState ψ → S.energy ψ ≤ S.groundEnergy + ε → a ≤ A ψ}

/-- Fock's condition that the spin can't be raised. With `Pauli up`, it makes the total spin exactly `up - N / 2`. -/
def PureSpin {N : ℕ} (up : ℕ) (ψ : (Fin N → Space) → ℝ) : Prop :=
  ∀ j : Fin N, up ≤ j.val → ∀ x, ψ x = ∑ i : Fin N with i.val < up, ψ (x ∘ Equiv.swap i j)

noncomputable def rotateAboutZ (θ : ℝ) (r : Space) : Space :=
  !₂[Real.cos θ * r 0 - Real.sin θ * r 1, Real.sin θ * r 0 + Real.cos θ * r 1, r 2]

/-- `ψ` combines only the total orbital angular momenta `m` and `-m` about the z axis. -/
def HasAxialMomentum {N : ℕ} (m : ℕ) (ψ : (Fin N → Space) → ℝ) : Prop :=
  ∀ θ x, ψ (rotateAboutZ θ ∘ x) + ψ (rotateAboutZ (-θ) ∘ x) = 2 * Real.cos (m * θ) * ψ x

noncomputable def nuclei : List (ℝ × Space) :=
  [(4, !₂[0, 0, -1.976]), (3, !₂[0, 0, 3.916]), (1, !₂[0, 0, -4.449]),
   (1, !₂[0, 0, 0.604])]

noncomputable def states : Particles 8 :=
  (molecule 8 5 nuclei).restrict fun ψ =>
    PureSpin 5 ψ ∧
    HasAxialMomentum 2 ψ

noncomputable def quantity : ℝ :=
  states.groundEnergy

def Claim (bound : ℝ) : Prop :=
  bound ≤ quantity
```

No numerical facts are assumed, so `Facts` below is just `True`.

## Proof

Comments that start with `-->` or `/->` are Lean's own output: what is new in the first goal and its hypotheses before the next tactic, apart from very long entries. In them, … is a subterm that hasn't changed since that goal or hypothesis was last shown.

```lean
set_option maxHeartbeats 2000000
noncomputable section
open Filter Topology
abbrev X := Fin 8 → Space
def mm (R s:ℝ) := max (1-(s/R)^(4:ℕ)) 0
def G (Z R s:ℝ) := Z*mm R s^(2:ℕ)/s
def D (Z R s:ℝ) := Z*(8*mm R s*s/R^(4:ℕ)+mm R s^(2:ℕ)/s^(3:ℕ))
def W (Z R s:ℝ) := Z/s-(3*G Z R s-(D Z R s+G Z R s^(2:ℕ))*s^(2:ℕ))/2
lemma mz {R s:ℝ} (h:0<R) (k:R ≤ s) : mm R s=0 :=
 max_eq_right (sub_nonpos.2 (one_le_pow₀ ((one_le_div h).2 k)))
lemma wo (Z R s t:ℝ) (z:0 ≤ Z) (h:0<R) (k:R ≤ t) (l:t ≤ s) : W Z R s ≤ Z/t := by
 simp [W,G,D,mz h (k.trans l)]
 --> ⊢ Z / s ≤ Z / t
 exact div_le_div_of_nonneg_left z (h.trans_le k) l
lemma gg (Z Y R T s t:ℝ) (h:0<R) (k:0<T) (l:R+T ≤ s+t) : G Z R s*G Y T t=0 := by
 by_cases u:R ≤ s
 --> u : R ≤ s
 · simp [G,mz h u]
 --> u : ¬R ≤ s
 · simp [G,mz k (show T ≤ t by linarith)]
lemma dm (x:ℝ) : HasDerivAt (fun x:ℝ=>max x 0^(2:ℕ)) (2*max x 0) x := …  -- left out, as it's proved elsewhere
def S (e:ℝ) (a y:Space) := √(‖y-a‖^(2:ℕ)+Real.exp (-e))
lemma sp (e a y) : 0<S e a y := by unfold S; /-> ⊢ 0 < √(‖y - a‖ ^ 2 + Real.exp (-e)) -/ positivity
lemma sg (e a y) : ‖y-a‖ ≤ S e a y := Real.le_sqrt_of_sq_le (by linarith [Real.exp_pos (-e)])
def v (i:Fin 8) (k:Fin 3) : X := Pi.single i (EuclideanSpace.single k 1)
def Der (u:X) (f g:X→ℝ) := Continuous f ∧ Continuous g ∧ ∀ x,HasLineDerivAt ℝ f (g x) x u
lemma Der.add {u f g p q} (h:Der u f g) (k:Der u p q) : Der u (fun x=>f x+p x) (fun x=>g x+q x) :=
 ⟨h.1.add k.1,h.2.1.add k.2.1,fun x=>HasDerivAt.add (h.2.2 x) (k.2.2 x)⟩
lemma der (e Z R a i k) : Der (v i k) (fun x=>G Z R (S e a (x i))*(x i k-a k))
 (fun x=>G Z R (S e a (x i))-D Z R (S e a (x i))*(x i k-a k)^(2:ℕ)) := by
 have c:Continuous (S e a) := by unfold S; /-> ⊢ Continuous fun y => √(‖y - a‖ ^ 2 + Real.exp (-e)) -/ fun_prop
 have n (x:X) := (sp e a (x i)).ne'
 --> n : ∀ (x : X), S e a (x i) ≠ 0
 have n3 (x:X) := pow_ne_zero 3 (n x)
 --> n3 : ∀ (x : X), S e a (x i) ^ 3 ≠ 0
 refine ⟨?_,?_,fun x=>?_⟩
 --> ⊢ Continuous fun x => G Z R (S e a (x i)) * ((x i).ofLp k - a.ofLp k)
 · unfold G mm; /-> ⊢ Continuous fun x => Z * max (1 - (S e a (x i) / R) ^ 4) 0 ^ 2 / S e a (x i) * ((x i).ofLp k - a.ofLp k) -/ fun_prop (disch:=assumption)
 --> ⊢ Continuous fun x => G Z R (S e a (x i)) - D Z R (S e a (x i)) * ((x i).ofLp k - a.ofLp k) ^ 2
 · unfold G D mm; /-> ⊢ Continuous fun x => Z * max (1 - (S e a (x i) / R) ^ 4) 0 ^ 2 / S e a (x i) - Z * (8 * max (1 - (S e a (x i) / R) ^ 4) 0 * S e a (x i) / R ^ 4 + max (1 - (S e a (x i) / R) ^ 4) 0 ^ 2 / S e a (x i) ^ 3) * ((x i).ofLp k - a.ofLp k) ^ 2 -/ fun_prop (disch:=assumption)
 --> x : X  ⊢ HasLineDerivAt ℝ … ((fun x => …) x) x (v i k)
 have l:HasDerivAt (fun t:ℝ=>(x+t • v i k) i-a) (EuclideanSpace.single k 1) 0 := by
  simpa [v] using (((hasDerivAt_id (0:ℝ)).smul_const (EuclideanSpace.single k (1:ℝ))).const_add (x i)).sub_const a
 have h:HasDerivAt (fun t:ℝ=>S e a ((x+t • v i k) i)) ((x i k-a k)/S e a (x i)) 0 := by
  refine ((l.norm_sq.add_const (Real.exp (-e))).sqrt (by positivity)).congr_deriv ?_
  --> ⊢ 2 * inner ℝ ((x + 0 • v i k) i - a) (EuclideanSpace.single k 1) / (2 * √(‖(x + 0 • v i k) i - a‖ ^ 2 + Real.exp (-e))) = ((x i).ofLp k - a.ofLp k) / S e a (x i)
  simp [S,EuclideanSpace.inner_single_right,mul_div_mul_left]
 have j:HasDerivAt (fun t:ℝ=>(x+t • v i k) i k-a k) 1 0 := by
  simpa [v] using (hasDerivAt_id' (0:ℝ)).const_add (x i k)
 have m := (dm _).comp (0:ℝ) (((h.div_const R).fun_pow 4).const_sub 1)
 --> m : HasDerivAt ((fun x => max x 0 ^ 2) ∘ fun x_1 => 1 - (S e a ((x + x_1 • v i k) i) / R) ^ 4) (2 * max (1 - (S e a ((x + 0 • v i k) i) / R) ^ 4) 0 * -(↑4 * (S e a ((x + 0 • v i k) i) / R) ^ (4 - 1) * (((x i).ofLp k - a.ofLp k) / S e a (x i) / R))) 0
 refine (((m.const_mul Z).fun_div h (n _)).fun_mul j).congr_deriv ?_
 simp only [Function.comp,zero_smul,add_zero,G,D,mm]
 generalize max (1-(S e a (x i)/R)^(4:ℕ)) 0=b
 --> b : ℝ
 --> ⊢ (Z * (2 * b * -(↑4 * (S e a (x i) / R) ^ (4 - 1) * (((x i).ofLp k - a.ofLp k) / S e a (x i) / R))) * S e a (x i) - Z * b ^ 2 * (((x i).ofLp k - a.ofLp k) / S e a (x i))) / S e a (x i) ^ 2 * ((x i).ofLp k - a.ofLp k) + Z * b ^ 2 / S e a (x i) * 1 = Z * b ^ 2 / S e a (x i) - Z * (8 * b * S e a (x i) / R ^ 4 + b ^ 2 / S e a (x i) ^ 3) * ((x i).ofLp k - a.ofLp k) ^ 2
 have := n x
 --> this : S e a (x i) ≠ 0
 norm_num
 --> ⊢ (-(Z * (2 * b * (4 * (S e a (x i) / R) ^ 3 * …)) * S e a (x i)) - …) / S e a (x i) ^ 2 * ((x i).ofLp k - a.ofLp k) + Z * b ^ 2 / S e a (x i) = …
 field_simp
 --> ⊢ Z * b * (((x i).ofLp k - a.ofLp k) ^ 2 * (-(2 * 4 * S e a (x i) ^ 4 / R ^ 4) - b) + b * S e a (x i) ^ 2) = Z * b * (b * S e a (x i) ^ 2 - ((x i).ofLp k - a.ofLp k) ^ 2 * (S e a (x i) ^ 4 * 8 / R ^ 4 + b))
 ring
section
variable {ψ:X→ℝ} (h:states.IsState ψ)
include h
lemma ii {f:X→ℝ} (c:Continuous f) : Integrable (fun x=>f x*ψ x^(2:ℕ)) :=
 (c.mul (h.1.continuous.pow 2)).integrable_of_hasCompactSupport (h.2.1.comp_left (g:=fun t:ℝ=>t^(2:ℕ)) (by simp)).mul_left
lemma cd (u:X) : Continuous (fun x=>fderiv ℝ ψ x u) := (h.1.continuous_fderiv (by simp)).clm_apply continuous_const
lemma ik (u:X) : Integrable (fun x=>fderiv ℝ ψ x u^(2:ℕ)/2) :=
 (((cd h u).pow 2).div_const 2).integrable_of_hasCompactSupport ((h.2.1.fderiv_apply ℝ u).comp_left (g:=fun t:ℝ=>t^(2:ℕ)/2) (by simp))
lemma ib {u f g} (d:Der u f g) : ∫ x,(g x-f x^(2:ℕ))/2*ψ x^(2:ℕ)  ≤  ∫ x,fderiv ℝ ψ x u^(2:ℕ)/2 := by
 obtain ⟨c,e,d⟩:=d
 --> c : Continuous f;  e : Continuous g;  d : ∀ (x : X), HasLineDerivAt ℝ f (g x) x u
 have a:Integrable (fun x=>f x*(2*fderiv ℝ ψ x u*ψ x)) :=
  (c.mul ((continuous_const.mul (cd h u)).mul h.1.continuous)).integrable_of_hasCompactSupport h.2.1.mul_left.mul_left
 have b:∫ x,f x*(2*fderiv ℝ ψ x u*ψ x) = -∫ x,g x*ψ x^(2:ℕ) := by
  apply integral_bilinear_hasLineDerivAt_right_eq_neg_left_of_integrable (B:=ContinuousLinearMap.mul ℝ ℝ) (v:=u) (ii h e) a (ii h c) (fun x _=>d x)
  --> ⊢ ∀ x ∈ tsupport f, HasLineDerivAt ℝ (fun x => ψ x ^ 2) (2 * (fderiv ℝ ψ x) u * ψ x) x u
  intro x _
  --> x : X;  a✝ : x ∈ tsupport f
  refine (HasDerivAt.fun_pow ((h.1.differentiable (by simp) x).hasFDerivAt.hasLineDerivAt u) 2).congr_deriv ?_
  --> ⊢ ↑2 * ψ (x + 0 • u) ^ (2 - 1) * (fderiv ℝ ψ x) u = 2 * (fderiv ℝ ψ x) u * ψ x
  simp; /-> ⊢ 2 * ψ x * (fderiv ℝ ψ x) u = 2 * (fderiv ℝ ψ x) u * ψ x -/ ring
 have j:=ii h (f:=fun x=>(g x-f x^(2:ℕ))/2) (by fun_prop)
 --> j : Integrable (fun x => (g x - f x ^ 2) / 2 * ψ x ^ 2) volume
 have m:=integral_mono (j.sub (ik h u)) ((a.add (ii h e)).div_const 2) (fun x=>by
  --> x : X
  --> ⊢ ((fun x => (g x - f x ^ 2) / 2 * ψ x ^ 2) - fun x => (fderiv ℝ ψ x) u ^ 2 / 2) x ≤ ((fun x => f x * (2 * (fderiv ℝ ψ x) u * ψ x)) + fun x => g x * ψ x ^ 2) x / 2
  simp only [Pi.add_apply,Pi.sub_apply]; /-> ⊢ (g x - f x ^ 2) / 2 * ψ x ^ 2 - (fderiv ℝ ψ x) u ^ 2 / 2 ≤ (f x * (2 * (fderiv ℝ ψ x) u * ψ x) + g x * ψ x ^ 2) / 2 -/ nlinarith [sq_nonneg (fderiv ℝ ψ x u+f x*ψ x)])
 --> m : ∫ (x : X), ((fun x => (g x - f x ^ 2) / 2 * ψ x ^ 2) - fun x => (fderiv ℝ ψ x) u ^ 2 / 2) x ≤ ∫ (x : X), ((fun x => f x * (2 * (fderiv ℝ ψ x) u * ψ x)) + fun x => g x * ψ x ^ 2) x / 2
 rw [integral_div,integral_sub' j (ik h u),integral_add' a (ii h e)] at m
 --> m : (∫ (a : X), (g a - f a ^ 2) / 2 * ψ a ^ 2) - ∫ (a : X), (fderiv ℝ ψ a) u ^ 2 / 2 ≤ ((∫ (a : X), f a * (2 * (fderiv ℝ ψ a) u * ψ a)) + ∫ (a : X), g a * ψ a ^ 2) / 2
 linarith
lemma ib3 {i} {f g:Fin 3→X→ℝ} (d:∀ k,Der (v i k) (f k) (g k)) {A:X→ℝ} {E:ℝ} (c:Continuous A)
 (p:∀ x,A x ≤ E+∑ k,(g k x-f k x^(2:ℕ))/2) : ∫ x,A x*ψ x^(2:ℕ)  ≤  E+∑ k,∫ x,fderiv ℝ ψ x (v i k)^(2:ℕ)/2 := by
 have j (k):=ii h (f:=fun x=>(g k x-f k x^(2:ℕ))/2) (((d k).2.1.sub ((d k).1.pow 2)).div_const 2)
 --> j : ∀ (k : Fin 3), Integrable (fun x => (g k x - f k x ^ 2) / 2 * ψ x ^ 2) volume
 have a:=integrable_finsetSum Finset.univ fun k _=>j k
 --> a : Integrable (fun a => ∑ i, (g i a - f i a ^ 2) / 2 * ψ a ^ 2) volume
 have b:=ii h (continuous_const (y:=E))
 --> b : Integrable (fun x => E * ψ x ^ 2) volume
 have m:=integral_mono (ii h c) (b.add a) (fun x=>by
  --> x : X  ⊢ A x * ψ x ^ 2 ≤ ((fun x => E * ψ x ^ 2) + fun a => ∑ i, (g i a - f i a ^ 2) / 2 * ψ a ^ 2) x
  simp only [Pi.add_apply,←Finset.sum_mul,←add_mul]; /-> ⊢ A x * ψ x ^ 2 ≤ (E + ∑ i, (g i x - f i x ^ 2) / 2) * ψ x ^ 2 -/ exact mul_le_mul_of_nonneg_right (p x) (sq_nonneg _))
 --> m : ∫ (x : X), A x * ψ x ^ 2 ≤ ∫ (x : X), ((fun x => E * ψ x ^ 2) + fun a => ∑ i, (g i a - f i a ^ 2) / 2 * ψ a ^ 2) x
 rw [integral_add' b a,integral_const_mul,h.2.2.2,integral_finsetSum _ fun k _=>j k] at m
 --> m : ∫ (x : X), A x * ψ x ^ 2 ≤ E * 1 + ∑ i, ∫ (a : X), (g i a - f i a ^ 2) / 2 * ψ a ^ 2
 linarith [Finset.sum_le_sum (s:=Finset.univ) fun k _=>ib h (d k)]
lemma kin : Integrable (kinetic states.mass ψ) ∧ ∫ x,kinetic states.mass ψ x = ∑ i,∑ k,∫ x,fderiv ℝ ψ x (v i k)^(2:ℕ)/2 := by
 have e:kinetic states.mass ψ=fun x=>∑ i,∑ k,fderiv ℝ ψ x (v i k)^(2:ℕ)/2 := by
  ext x; /-> x : Fin 8 → Space  ⊢ kinetic states.mass ψ x = ∑ i, ∑ k, (fderiv ℝ ψ x) (v i k) ^ 2 / 2 -/ simp [kinetic,states,molecule,Particles.restrict,v]
 have j (i):=integrable_finsetSum Finset.univ fun k _=>ik h (v i k)
 --> j : ∀ (i : Fin 8), Integrable (fun a => ∑ i_1, (fderiv ℝ ψ a) (v i i_1) ^ 2 / 2) volume
 rw [e,integral_finsetSum _ fun i _=>j i]
 --> ⊢ Integrable (fun x => ∑ i, ∑ k, (fderiv ℝ ψ x) (v i k) ^ 2 / 2) volume ∧ ∑ i, ∫ (a : X), ∑ i_1, (fderiv ℝ ψ a) (v i i_1) ^ 2 / 2 = …
 exact ⟨integrable_finsetSum _ fun i _=>j i,Finset.sum_congr rfl fun i _=>integral_finsetSum _ fun k _=>ik h _⟩
end
lemma fat {f:ℕ→X→ℝ} {g:X→ℝ} {C:ℝ} (i:∀ n,Integrable (f n)) (p:∀ n x,0 ≤ f n x) (b:∀ n,∫ x,f n x ≤ C)
 (t:∀ᵐ x,Tendsto (f · x) atTop (𝓝 (g x))) : Integrable g ∧ ∫ x,g x ≤ C := …  -- left out, as it's much like another proof
lemma nz (a b:ℝ) : ‖(!₂[0,0,a]:Space)-!₂[0,0,b]‖=|a-b| := by
 simp [EuclideanSpace.norm_eq,Fin.sum_univ_three,Real.sqrt_sq_eq_abs]
lemma tri (e a b y) : ‖a-b‖ ≤ S e a y+S e b y := by
 linarith [sg e a y,sg e b y,norm_sub_le_norm_sub_add_norm_sub a y b,norm_sub_rev a y]
lemma wl (e Z R a y) (z:0 ≤ Z) : Z/S e a y-(3*G Z R (S e a y)-(D Z R (S e a y)+G Z R (S e a y)^(2:ℕ))*∑ k,(y k-a k)^(2:ℕ))/2 ≤ W Z R (S e a y) := by
 have p:=sp e a y
 --> p : 0 < S e a y
 have q:0 ≤ D Z R (S e a y) := by unfold D mm; /-> ⊢ 0 ≤ Z * (8 * max (1 - (S e a y / R) ^ 4) 0 * S e a y / R ^ 4 + max (1 - (S e a y / R) ^ 4) 0 ^ 2 / S e a y ^ 3) -/ positivity
 have l:∑ k,(y k-a k)^(2:ℕ) ≤ S e a y^(2:ℕ) := by
  simpa [EuclideanSpace.norm_sq_eq] using pow_le_pow_left₀ (norm_nonneg _) (sg e a y) 2
 unfold W; /-> ⊢ … ≤ Z / S e a y - (3 * G Z R (S e a y) - (D Z R (S e a y) + G Z R (S e a y) ^ 2) * S e a y ^ 2) / 2 -/ gcongr
lemma tl (Z:ℝ) (a i) : ∀ᵐ x:X,Tendsto (fun n:ℕ=>Z/S n a (x i)) atTop (𝓝 (Z/‖x i-a‖)) := by
 have n:∀ᵐ x:X,x i≠a:=Measure.ae_eval_ne (fun _:Fin 8=>(volume:Measure Space)) i a
 filter_upwards [n] with x h
 --> x : X;  h : x i ≠ a
 refine tendsto_const_nhds.div ?_ (by simpa [sub_eq_zero] using h)
 --> ⊢ Tendsto (fun n => S (↑n) a (x i)) atTop (𝓝 ‖x i - a‖)
 simpa [S] using ((Real.tendsto_exp_neg_atTop_nhds_zero.comp tendsto_natCast_atTop_atTop).const_add (‖x i-a‖^(2:ℕ))).sqrt
def a0:Space := !₂[0,0,-1.976]
lemma p0 (s:ℝ) (l:0 ≤ s) (u:s ≤ 21/10) : 0 ≤ 80000000000000000*s^(19:ℕ)/1430568690241985328321 - 875600000000000000*s^(18:ℕ)/1430568690241985328321 + 964069760000000000*s^(17:ℕ)/476856230080661776107 - 334159673600000000*s^(16:ℕ)/158952076693553925369 - 32000000000000*s^(15:ℕ)/7355827511386641 + 350240000000000*s^(14:ℕ)/7355827511386641 - 385627904000000*s^(13:ℕ)/2451942503795547 + 133663869440000*s^(12:ℕ)/817314167931849 + 1600000000*s^(11:ℕ)/12607619787 - 54536000000*s^(10:ℕ)/37822859361 + … (the rest is mostly numbers)
lemma w0 (s:ℝ) (l:0<s) (u:s ≤ 21/10) : W 4 (21/10) s+3/(1473/250-s)+1/(2473/1000-s)+1/(129/50-s) ≤ 4859/500 := by
 have h1:0<1473/250-s := by linarith
 have h2:0<2473/1000-s := by linarith
 have h3:0<129/50-s := by linarith
 have m:mm (21/10) s=1-(s/(21/10))^(4:ℕ) := max_eq_left (sub_nonneg.2 (pow_le_one₀ (by positivity) (by linarith)))
 refine sub_nonneg.1 ((div_nonneg (p0 s l.le u) (show 0 ≤ (1473/250-s)*(2473/1000-s)*(129/50-s) by positivity)).trans_eq ?_)
 simp only [W,G,D,m]
 generalize e1:1473/250-s=t1 at h1 ⊢
 --> t1 : ℝ;  e1 : 1473 / 250 - s = t1;  h1 : 0 < t1  ⊢ (long)
 generalize e2:2473/1000-s=t2 at h2 ⊢
 --> t2 : ℝ;  e2 : 2473 / 1000 - s = t2;  h2 : 0 < t2  ⊢ (long)
 generalize e3:129/50-s=t3 at h3 ⊢
 --> t3 : ℝ;  e3 : 129 / 50 - s = t3;  h3 : 0 < t3  ⊢ (long)
 field_simp
 subst e1 e2 e3
 --> h1 : 0 < 1473 / 250 - s;  h2 : 0 < 2473 / 1000 - s;  h3 : 0 < 129 / 50 - s  ⊢ (long)
 ring
def a1:Space := !₂[0,0,3.916]
lemma p1 (s:ℝ) (l:0 ≤ s) (u:s ≤ 2) : 0 ≤ 9*s^(19:ℕ)/131072 - 158121*s^(18:ℕ)/131072000 + 217137969*s^(17:ℕ)/32768000000 - 4591044927*s^(16:ℕ)/409600000000 - 9*s^(15:ℕ)/2048 + 158121*s^(14:ℕ)/2048000 - 217137969*s^(13:ℕ)/512000000 + 4591044927*s^(12:ℕ)/6400000000 + 27*s^(11:ℕ)/256 - 489363*s^(10:ℕ)/256000 + 717297657*s^(9:ℕ)/64000000 - 36593684937*s^(8:ℕ)/1600000000 + 1350348309*s^(7:ℕ)/160000000 + 167121*s^(6:ℕ)/8000 - 256668219*s^(5:ℕ)/2000000 + 14610539079*s^(4:ℕ)/50000000 - 4721494927*s^(3:ℕ)/25000000 + 42837521*s^(2:ℕ)/500000 - 54174759569*s/125000000 + 1050236031477/1562500000 := by
 rcases le_or_gt s (2) with k|l
 --> k : s ≤ 2
 · have t (a b:ℝ) (_:0 ≤ a) (_:0 ≤ b) : 0 ≤ 1050236031477/819200000000000*a^(0:ℕ)*b^(19:ℕ)+9300057804419/409600000000000*a^(1:ℕ)*b^(18:ℕ)+155747188589017/819200000000000*a^(2:ℕ)*b^(17:ℕ)+204300621224697/204800000000000*a^(3:ℕ)*b^(16:ℕ)+187994178663797/51200000000000*a^(4:ℕ)*b^(15:ℕ)+2062941759370889/204800000000000*a^(5:ℕ)*b^(14:ℕ)+273788697094401/12800000000000*a^(6:ℕ)*b^(13:ℕ)+14781265822001963/409600000000000*a^(7:ℕ)*b^(12:ℕ)+2525173906440529/51200000000000*a^(8:ℕ)*b^(11:ℕ)+22697479348469253/409600000000000*a^(9:ℕ)*b^(10:ℕ)+10586161124577889/204800000000000*a^(10:ℕ)*b^(9:ℕ)+8219956161957391/204800000000000*a^(11:ℕ)*b^(8:ℕ)+5271930808535919/204800000000000*a^(12:ℕ)*b^(7:ℕ)+684255073836629/51200000000000*a^(13:ℕ)*b^(6:ℕ)+1114698447534689/204800000000000*a^(14:ℕ)*b^(5:ℕ)+686520344092551/409600000000000*a^(15:ℕ)*b^(4:ℕ)+309910534343113/819200000000000*a^(16:ℕ)*b^(3:ℕ)+12590014476973/204800000000000*a^(17:ℕ)*b^(2:ℕ)+5593309395513/819200000000000*a^(18:ℕ)*b^(1:ℕ)+39807802719/102400000000000*a^(19:ℕ)*b^(0:ℕ) := by positivity
   exact (t (s-0) (2-s) (by linarith) (by linarith)).trans_eq (by ring)
 --> l : 2 < s
 linarith
lemma w1 (s:ℝ) (l:0<s) (u:s ≤ 2) : W 3 (2) s+4/(1473/250-s)+1/(1673/200-s)+1/(414/125-s) ≤ 4859/500 := by
 have h0:0<1473/250-s := by linarith
 have h2:0<1673/200-s := by linarith
 have h3:0<414/125-s := by linarith
 have m:mm (2) s=1-(s/(2))^(4:ℕ) := max_eq_left (sub_nonneg.2 (pow_le_one₀ (by positivity) (by linarith)))
 refine sub_nonneg.1 ((div_nonneg (p1 s l.le u) (show 0 ≤ (1473/250-s)*(1673/200-s)*(414/125-s) by positivity)).trans_eq ?_)
 simp only [W,G,D,m]
 generalize e0:1473/250-s=t0 at h0 ⊢
 --> t0 : ℝ;  e0 : 1473 / 250 - s = t0;  h0 : 0 < t0  ⊢ (long)
 generalize e2:1673/200-s=t2 at h2 ⊢
 --> t2 : ℝ;  e2 : 1673 / 200 - s = t2;  h2 : 0 < t2  ⊢ (long)
 generalize e3:414/125-s=t3 at h3 ⊢
 --> t3 : ℝ;  e3 : 414 / 125 - s = t3;  h3 : 0 < t3  ⊢ (long)
 field_simp
 subst e0 e2 e3
 --> h0 : 0 < 1473 / 250 - s;  h2 : 0 < 1673 / 200 - s;  h3 : 0 < 414 / 125 - s  ⊢ (long)
 ring
def a2:Space := !₂[0,0,-4.449]
lemma p2 (s:ℝ) (l:0 ≤ s) (u:s ≤ 37/100) : 0 ≤ 50000000000000000000000000000000*s^(19:ℕ)/12337511914217166362274241 - 794550000000000000000000000000000*s^(18:ℕ)/12337511914217166362274241 + 3772552950000000000000000000000000*s^(17:ℕ)/12337511914217166362274241 - 5226480859250000000000000000000000*s^(16:ℕ)/12337511914217166362274241 - 2000000000000000000000000*s^(15:ℕ)/6582952005840035281 + 31782000000000000000000000*s^(14:ℕ)/6582952005840035281 - … (the rest is mostly numbers)
lemma w2 (s:ℝ) (l:0<s) (u:s ≤ 37/100) : W 1 (37/100) s+4/(2473/1000-s)+3/(1673/200-s)+1/(5053/1000-s) ≤ 4859/500 := …  -- left out, as it's much like another proof
def a3:Space := !₂[0,0,0.604]
lemma p3 (s:ℝ) (l:0 ≤ s) (u:s ≤ 47/100) : 0 ≤ 50000000000000000000000000000000*s^(19:ℕ)/566977372488557307219621121 - 547250000000000000000000000000000*s^(18:ℕ)/566977372488557307219621121 + 1915861800000000000000000000000000*s^(17:ℕ)/566977372488557307219621121 - 2158884144000000000000000000000000*s^(16:ℕ)/566977372488557307219621121 - 2000000000000000000000000*s^(15:ℕ)/116191483108948578241 + 21890000000000000000000000*s^(14:ℕ)/116191483108948578241 - … (the rest is mostly numbers)
lemma w3 (s:ℝ) (l:0<s) (u:s ≤ 47/100) : W 1 (47/100) s+4/(129/50-s)+3/(414/125-s)+1/(5053/1000-s) ≤ 4859/500 := …  -- left out, as it's much like another proof
lemma ws (e y) : 4/S e a0 y+3/S e a1 y+1/S e a2 y+1/S e a3 y ≤ 4859/500+∑ k,(((G 4 (21/10) (S e a0 y)-D 4 (21/10) (S e a0 y)*(y k-a0 k)^(2:ℕ))+(G 3 (2) (S e a1 y)-D 3 (2) (S e a1 y)*(y k-a1 k)^(2:ℕ))+(G 1 (37/100) (S e a2 y)-D 1 (37/100) (S e a2 y)*(y k-a2 k)^(2:ℕ))+(G 1 (47/100) (S e a3 y)-D 1 (47/100) (S e a3 y)*(y k-a3 k)^(2:ℕ)))-(G 4 (21/10) (S e a0 y)*(y k-a0 k)+G 3 (2) (S e a1 y)*(y k-a1 k)+G 1 (37/100) (S e a2 y)*(y k-a2 k)+G 1 (47/100) (S e a3 y)*(y k-a3 k))^(2:ℕ))/2 := by
 have t10:1473/250 ≤ S e a1 y+S e a0 y := le_trans (by rw [a1,a0,nz]; norm_num) (tri _ _ _ _)
 have t20:2473/1000 ≤ S e a2 y+S e a0 y := le_trans (by rw [a2,a0,nz]; norm_num) (tri _ _ _ _)
 have t21:1673/200 ≤ S e a2 y+S e a1 y := le_trans (by rw [a2,a1,nz]; norm_num) (tri _ _ _ _)
 have t30:129/50 ≤ S e a3 y+S e a0 y := le_trans (by rw [a3,a0,nz]; norm_num) (tri _ _ _ _)
 have t31:414/125 ≤ S e a3 y+S e a1 y := le_trans (by rw [a3,a1,nz]; norm_num) (tri _ _ _ _)
 have t32:5053/1000 ≤ S e a3 y+S e a2 y := le_trans (by rw [a3,a2,nz]; norm_num) (tri _ _ _ _)
 have w:W 4 (21/10) (S e a0 y)+W 3 (2) (S e a1 y)+W 1 (37/100) (S e a2 y)+W 1 (47/100) (S e a3 y) ≤ 4859/500 := by
  rcases le_total (S e a0 y) (21/10) with h0|h0
  --> h0 : S e a0 y ≤ 21 / 10
  · linarith [w0 _ (sp _ _ _) h0,wo 3 (2) (S e a1 y) (1473/250-S e a0 y) (by norm_num) (by norm_num) (by linarith) (by linarith),wo 1 (37/100) (S e a2 y) (2473/1000-S e a0 y) (by norm_num) (by norm_num) (by linarith) (by linarith),wo 1 (47/100) (S e a3 y) (129/50-S e a0 y) (by norm_num) (by norm_num) (by linarith) (by linarith)]
  --> h0 : 21 / 10 ≤ S e a0 y
  rcases le_total (S e a1 y) (2) with h1|h1
  --> h1 : S e a1 y ≤ 2
  · linarith [w1 _ (sp _ _ _) h1,wo 4 (21/10) (S e a0 y) (1473/250-S e a1 y) (by norm_num) (by norm_num) (by linarith) (by linarith),wo 1 (37/100) (S e a2 y) (1673/200-S e a1 y) (by norm_num) (by norm_num) (by linarith) (by linarith),wo 1 (47/100) (S e a3 y) (414/125-S e a1 y) (by norm_num) (by norm_num) (by linarith) (by linarith)]
  --> h1 : 2 ≤ S e a1 y
  rcases le_total (S e a2 y) (37/100) with h2|h2
  --> h2 : S e a2 y ≤ 37 / 100
  · linarith [w2 _ (sp _ _ _) h2,wo 4 (21/10) (S e a0 y) (2473/1000-S e a2 y) (by norm_num) (by norm_num) (by linarith) (by linarith),wo 3 (2) (S e a1 y) (1673/200-S e a2 y) (by norm_num) (by norm_num) (by linarith) (by linarith),wo 1 (47/100) (S e a3 y) (5053/1000-S e a2 y) (by norm_num) (by norm_num) (by linarith) (by linarith)]
  --> h2 : 37 / 100 ≤ S e a2 y
  rcases le_total (S e a3 y) (47/100) with h3|h3
  --> h3 : S e a3 y ≤ 47 / 100
  · linarith [w3 _ (sp _ _ _) h3,wo 4 (21/10) (S e a0 y) (129/50-S e a3 y) (by norm_num) (by norm_num) (by linarith) (by linarith),wo 3 (2) (S e a1 y) (414/125-S e a3 y) (by norm_num) (by norm_num) (by linarith) (by linarith),wo 1 (37/100) (S e a2 y) (5053/1000-S e a3 y) (by norm_num) (by norm_num) (by linarith) (by linarith)]
  --> h3 : 47 / 100 ≤ S e a3 y
  linarith [wo 4 (21/10) (S e a0 y) ((21/10)) (by norm_num) (by norm_num) (by linarith) (by linarith),wo 3 (2) (S e a1 y) ((2)) (by norm_num) (by norm_num) (by linarith) (by linarith),wo 1 (37/100) (S e a2 y) ((37/100)) (by norm_num) (by norm_num) (by linarith) (by linarith),wo 1 (47/100) (S e a3 y) ((47/100)) (by norm_num) (by norm_num) (by linarith) (by linarith)]
 have g10:=mul_eq_zero_of_left (gg 3 4 (2) (21/10) (S e a1 y) (S e a0 y) (by norm_num) (by norm_num) (by linarith)) (∑ k,(y k-a1 k)*(y k-a0 k))
 --> g10 : G 3 2 (S e a1 y) * G 4 (21 / 10) (S e a0 y) * ∑ k, (y.ofLp k - a1.ofLp k) * (y.ofLp k - a0.ofLp k) = 0
 have g20:=mul_eq_zero_of_left (gg 1 4 (37/100) (21/10) (S e a2 y) (S e a0 y) (by norm_num) (by norm_num) (by linarith)) (∑ k,(y k-a2 k)*(y k-a0 k))
 --> g20 : G 1 (37 / 100) (S e a2 y) * G 4 (21 / 10) (S e a0 y) * ∑ k, (y.ofLp k - a2.ofLp k) * (y.ofLp k - a0.ofLp k) = 0
 have g21:=mul_eq_zero_of_left (gg 1 3 (37/100) (2) (S e a2 y) (S e a1 y) (by norm_num) (by norm_num) (by linarith)) (∑ k,(y k-a2 k)*(y k-a1 k))
 --> g21 : G 1 (37 / 100) (S e a2 y) * G 3 2 (S e a1 y) * ∑ k, (y.ofLp k - a2.ofLp k) * (y.ofLp k - a1.ofLp k) = 0
 have g30:=mul_eq_zero_of_left (gg 1 4 (47/100) (21/10) (S e a3 y) (S e a0 y) (by norm_num) (by norm_num) (by linarith)) (∑ k,(y k-a3 k)*(y k-a0 k))
 --> g30 : G 1 (47 / 100) (S e a3 y) * G 4 (21 / 10) (S e a0 y) * ∑ k, (y.ofLp k - a3.ofLp k) * (y.ofLp k - a0.ofLp k) = 0
 have g31:=mul_eq_zero_of_left (gg 1 3 (47/100) (2) (S e a3 y) (S e a1 y) (by norm_num) (by norm_num) (by linarith)) (∑ k,(y k-a3 k)*(y k-a1 k))
 --> g31 : G 1 (47 / 100) (S e a3 y) * G 3 2 (S e a1 y) * ∑ k, (y.ofLp k - a3.ofLp k) * (y.ofLp k - a1.ofLp k) = 0
 have g32:=mul_eq_zero_of_left (gg 1 1 (47/100) (37/100) (S e a3 y) (S e a2 y) (by norm_num) (by norm_num) (by linarith)) (∑ k,(y k-a3 k)*(y k-a2 k))
 --> g32 : G 1 (47 / 100) (S e a3 y) * G 1 (37 / 100) (S e a2 y) * ∑ k, (y.ofLp k - a3.ofLp k) * (y.ofLp k - a2.ofLp k) = 0
 have l0:=wl e 4 (21/10) a0 y (by norm_num)
 --> l0 : 4 / S e a0 y - (3 * G 4 (21 / 10) (S e a0 y) - (D 4 (21 / 10) (S e a0 y) + G 4 (21 / 10) (S e a0 y) ^ 2) * ∑ k, (y.ofLp k - a0.ofLp k) ^ 2) / 2 ≤ W 4 (21 / 10) (S e a0 y)
 have l1:=wl e 3 (2) a1 y (by norm_num)
 --> l1 : 3 / S e a1 y - (3 * G 3 2 (S e a1 y) - (D 3 2 (S e a1 y) + G 3 2 (S e a1 y) ^ 2) * ∑ k, (y.ofLp k - a1.ofLp k) ^ 2) / 2 ≤ W 3 2 (S e a1 y)
 have l2:=wl e 1 (37/100) a2 y (by norm_num)
 --> l2 : 1 / S e a2 y - (3 * G 1 (37 / 100) (S e a2 y) - (D 1 (37 / 100) (S e a2 y) + G 1 (37 / 100) (S e a2 y) ^ 2) * ∑ k, (y.ofLp k - a2.ofLp k) ^ 2) / 2 ≤ W 1 (37 / 100) (S e a2 y)
 have l3:=wl e 1 (47/100) a3 y (by norm_num)
 --> l3 : 1 / S e a3 y - (3 * G 1 (47 / 100) (S e a3 y) - (D 1 (47 / 100) (S e a3 y) + G 1 (47 / 100) (S e a3 y) ^ 2) * ∑ k, (y.ofLp k - a3.ofLp k) ^ 2) / 2 ≤ W 1 (47 / 100) (S e a3 y)
 simp only [Fin.sum_univ_three] at *
 --> g10 : … * ((y.ofLp 0 - a1.ofLp 0) * (y.ofLp 0 - a0.ofLp 0) + (y.ofLp 1 - a1.ofLp 1) * (y.ofLp 1 - a0.ofLp 1) + (y.ofLp 2 - a1.ofLp 2) * (y.ofLp 2 - a0.ofLp 2)) = 0
 --> g20 : … * ((y.ofLp 0 - a2.ofLp 0) * (y.ofLp 0 - a0.ofLp 0) + (y.ofLp 1 - a2.ofLp 1) * (y.ofLp 1 - a0.ofLp 1) + (y.ofLp 2 - a2.ofLp 2) * (y.ofLp 2 - a0.ofLp 2)) = 0
 --> g21 : … * ((y.ofLp 0 - a2.ofLp 0) * (y.ofLp 0 - a1.ofLp 0) + (y.ofLp 1 - a2.ofLp 1) * (y.ofLp 1 - a1.ofLp 1) + (y.ofLp 2 - a2.ofLp 2) * (y.ofLp 2 - a1.ofLp 2)) = 0
 --> g30 : … * ((y.ofLp 0 - a3.ofLp 0) * (y.ofLp 0 - a0.ofLp 0) + (y.ofLp 1 - a3.ofLp 1) * (y.ofLp 1 - a0.ofLp 1) + (y.ofLp 2 - a3.ofLp 2) * (y.ofLp 2 - a0.ofLp 2)) = 0
 --> g31 : … * ((y.ofLp 0 - a3.ofLp 0) * (y.ofLp 0 - a1.ofLp 0) + (y.ofLp 1 - a3.ofLp 1) * (y.ofLp 1 - a1.ofLp 1) + (y.ofLp 2 - a3.ofLp 2) * (y.ofLp 2 - a1.ofLp 2)) = 0
 --> g32 : … * ((y.ofLp 0 - a3.ofLp 0) * (y.ofLp 0 - a2.ofLp 0) + (y.ofLp 1 - a3.ofLp 1) * (y.ofLp 1 - a2.ofLp 1) + (y.ofLp 2 - a3.ofLp 2) * (y.ofLp 2 - a2.ofLp 2)) = 0
 --> l0 : 4 / S e a0 y - (3 * G 4 (21 / 10) (S e a0 y) - … * ((y.ofLp 0 - a0.ofLp 0) ^ 2 + (y.ofLp 1 - a0.ofLp 1) ^ 2 + (y.ofLp 2 - a0.ofLp 2) ^ 2)) / 2 ≤ W 4 (21 / 10) (S e a0 y)
 --> l1 : 3 / S e a1 y - (3 * G 3 2 (S e a1 y) - … * ((y.ofLp 0 - a1.ofLp 0) ^ 2 + (y.ofLp 1 - a1.ofLp 1) ^ 2 + (y.ofLp 2 - a1.ofLp 2) ^ 2)) / 2 ≤ W 3 2 (S e a1 y)
 --> l2 : 1 / S e a2 y - (3 * G 1 (37 / 100) (S e a2 y) - … * ((y.ofLp 0 - a2.ofLp 0) ^ 2 + (y.ofLp 1 - a2.ofLp 1) ^ 2 + (y.ofLp 2 - a2.ofLp 2) ^ 2)) / 2 ≤ W 1 (37 / 100) (S e a2 y)
 --> l3 : 1 / S e a3 y - (3 * G 1 (47 / 100) (S e a3 y) - … * ((y.ofLp 0 - a3.ofLp 0) ^ 2 + (y.ofLp 1 - a3.ofLp 1) ^ 2 + (y.ofLp 2 - a3.ofLp 2) ^ 2)) / 2 ≤ W 1 (47 / 100) (S e a3 y)
 --> ⊢ (long)
 linear_combination w+l0+l1+l2+l3+g10+g20+g21+g30+g31+g32
def A (y:Space) := 4/‖y-a0‖+3/‖y-a1‖+1/‖y-a2‖+1/‖y-a3‖
lemma one {ψ} (h:states.IsState ψ) (i) : Integrable (fun x:X=>A (x i)*ψ x^(2:ℕ)) ∧ ∫ x:X,A (x i)*ψ x^(2:ℕ) ≤ 4859/500+∑ k,∫ x,fderiv ℝ ψ x (v i k)^(2:ℕ)/2 := by
 have b (e Z a):Continuous (fun x:X=>Z/S e a (x i)) := continuous_const.div (by unfold S; fun_prop) fun x=>(sp _ _ _).ne'
 have c (e):Continuous (fun x:X=>4/S e a0 (x i)+3/S e a1 (x i)+1/S e a2 (x i)+1/S e a3 (x i)) := (((b _ _ _).add (b _ _ _)).add (b _ _ _)).add (b _ _ _)
 refine fat (fun n=>ii h (c n)) (fun n x=>by unfold S; positivity) (fun n=>?_) ?_
 --> n : ℕ
 --> ⊢ ∫ (x : X), (4 / S (↑n) a0 (x i) + 3 / S (↑n) a1 (x i) + 1 / S (↑n) a2 (x i) + 1 / S (↑n) a3 (x i)) * ψ x ^ 2 ≤ …
 · exact ib3 h (fun k=>(((((der n 4 (21/10) a0 i k)).add (der n 3 (2) a1 i k)).add (der n 1 (37/100) a2 i k)).add (der n 1 (47/100) a3 i k))) (c n) (fun x=>ws n (x i))
 --> ⊢ ∀ᵐ (x : X), Tendsto (fun x_1 => (4 / S (↑x_1) a0 (x i) + 3 / S (↑x_1) a1 (x i) + 1 / S (↑x_1) a2 (x i) + 1 / S (↑x_1) a3 (x i)) * ψ x ^ 2) atTop (𝓝 (A (x i) * ψ x ^ 2))
 filter_upwards [tl 4 a0 i,tl 3 a1 i,tl 1 a2 i,tl 1 a3 i] with x a b c d
 --> x : X;  a : Tendsto (fun n => 4 / S (↑n) a0 (x i)) atTop (𝓝 (4 / ‖x i - a0‖))
 --> b : Tendsto (fun n => 3 / S (↑n) a1 (x i)) atTop (𝓝 (3 / ‖x i - a1‖))
 --> c : Tendsto (fun n => 1 / S (↑n) a2 (x i)) atTop (𝓝 (1 / ‖x i - a2‖))
 --> d : Tendsto (fun n => 1 / S (↑n) a3 (x i)) atTop (𝓝 (1 / ‖x i - a3‖))
 exact (((a.add b).add c).add d).mul_const _
lemma pot (x) : states.potential x=coulomb nuclei x+406087149268608625/60911373090502578 := by
 show _+nuclearRepulsion nuclei=_
 --> ⊢ coulomb nuclei x + nuclearRepulsion nuclei = coulomb nuclei x + 406087149268608625 / 60911373090502578
 congr 1
 --> ⊢ nuclearRepulsion nuclei = 406087149268608625 / 60911373090502578
 simp only [nuclei,nuclearRepulsion,List.map,nz]
 --> ⊢ [4 * 3 / |-1.976 - 3.916|, 4 * 1 / |-1.976 - -4.449|, 4 * 1 / |-1.976 - 0.604|].sum + ([3 * 1 / |3.916 - -4.449|, 3 * 1 / |3.916 - 0.604|].sum + ([1 * 1 / |-4.449 - 0.604|].sum + ([].sum + 0))) = …
 norm_num
lemma low {ψ} (h:states.IsState ψ) : -71.07716 ≤ states.energy ψ := by
 unfold Particles.energy
 --> ⊢ -71.07716 ≤ ∫ (x : Fin 8 → Space), kinetic states.mass ψ x + states.potential x * ψ x ^ 2
 by_cases j:Integrable (fun x=>kinetic states.mass ψ x+states.potential x*ψ x^(2:ℕ))
 swap
 --> j : ¬Integrable (fun x => kinetic states.mass ψ x + states.potential x * ψ x ^ 2) volume
 · rw [integral_undef j]; /-> ⊢ -71.07716 ≤ 0 -/ norm_num
 --> j : Integrable (fun x => kinetic states.mass ψ x + states.potential x * ψ x ^ 2) volume
 have a:=integrable_finsetSum Finset.univ fun i _=>(one h i).1
 --> a : Integrable (fun a => ∑ i, A (a i) * ψ a ^ 2) volume
 have b:=ii h (continuous_const (y:=(406087149268608625/60911373090502578:ℝ)))
 --> b : Integrable (fun x => 406087149268608625 / 60911373090502578 * ψ x ^ 2) volume
 have m:=integral_mono ((kin h).1.add b) (j.add a) (fun x=>by
  --> x : Fin 8 → Space
  --> ⊢ (kinetic states.mass ψ + fun x => 406087149268608625 / 60911373090502578 * ψ x ^ 2) x ≤ ((fun x => …) + fun a => ∑ i, A (a i) * ψ a ^ 2) x
  have p:0 ≤ coulomb nuclei x+∑ i,A (x i) := by
   rw [coulomb,←Finset.sum_add_distrib]
   --> ⊢ 0 ≤ ∑ x_1, (∑ j < x_1, 1 / ‖x x_1 - x j‖ - (List.map (fun n => n.1 / ‖x x_1 - n.2‖) nuclei).sum + A (x x_1))
   refine Finset.sum_nonneg fun i _=>?_
   --> i : Fin 8;  x✝ : i ∈ Finset.univ
   --> ⊢ 0 ≤ ∑ j < i, 1 / ‖x i - x j‖ - (List.map (fun n => n.1 / ‖x i - n.2‖) nuclei).sum + A (x i)
   have:0 ≤ ∑ j∈Finset.Iio i,1/‖x i-x j‖ := by positivity
   simp only [nuclei,A,a0,a1,a2,a3,List.map,List.sum_cons,List.sum_nil]
   --> ⊢ 0 ≤ ∑ j < i, 1 / ‖x i - x j‖ - (4 / ‖x i - !₂[0, 0, -1.976]‖ + (3 / ‖x i - !₂[0, 0, 3.916]‖ + (1 / ‖x i - !₂[0, 0, -4.449]‖ + (1 / ‖x i - !₂[0, 0, 0.604]‖ + 0)))) + (4 / ‖x i - !₂[0, 0, -1.976]‖ + 3 / ‖x i - !₂[0, 0, 3.916]‖ + 1 / ‖x i - !₂[0, 0, -4.449]‖ + 1 / ‖x i - !₂[0, 0, 0.604]‖)
   linarith
  simp only [Pi.add_apply,pot,←Finset.sum_mul]
  --> ⊢ kinetic states.mass ψ x + … ≤ kinetic states.mass ψ x + (coulomb nuclei x + 406087149268608625 / 60911373090502578) * ψ x ^ 2 + (∑ i, A (x i)) * ψ x ^ 2
  nlinarith [mul_nonneg p (sq_nonneg (ψ x))])
 --> m : ∫ (x : Fin 8 → Space), (kinetic states.mass ψ + fun x => 406087149268608625 / 60911373090502578 * ψ x ^ 2) x ≤ ∫ (x : Fin 8 → Space), ((fun x => kinetic states.mass ψ x + states.potential x * ψ x ^ 2) + fun a => ∑ i, A (a i) * ψ a ^ 2) x
 rw [integral_add' (kin h).1 b,integral_add' j a,integral_const_mul,h.2.2.2,(kin h).2,integral_finsetSum _ fun i _=>(one h i).1] at m
 --> m : (∑ i, ∑ k, ∫ (x : X), (fderiv ℝ ψ x) (v i k) ^ 2 / 2) + … * 1 ≤ (∫ (a : Fin 8 → Space), kinetic states.mass ψ a + states.potential a * ψ a ^ 2) + ∑ i, ∫ (a : X), A (a i) * ψ a ^ 2
 have s:=Finset.sum_le_sum (s:=Finset.univ) fun i _=>(one h i).2
 --> s : ∑ i, ∫ (x : X), A (x i) * ψ x ^ 2 ≤ ∑ i, (4859 / 500 + ∑ k, ∫ (x : Fin 8 → Space), (fderiv ℝ ψ x) (v i k) ^ 2 / 2)
 rw [Finset.sum_add_distrib,Fin.sum_const,nsmul_eq_mul] at s
 --> s : ∑ i, ∫ (x : X), A (x i) * ψ x ^ 2 ≤ ↑8 * (4859 / 500) + ∑ x, ∑ k, ∫ (x_1 : Fin 8 → Space), (fderiv ℝ ψ x_1) (v x k) ^ 2 / 2
 push_cast at s
 --> s : ∑ i, ∫ (x : X), A (x i) * ψ x ^ 2 ≤ 8 * (4859 / 500) + …
 linarith
def rep (x:X) := ∑ i,∑ j∈Finset.Iio i,1/‖x i-x j‖
lemma cr (x:X) : coulomb nuclei x=rep x-∑ i,A (x i) := by
 simp only [coulomb,rep,Finset.sum_sub_distrib,nuclei,A,a0,a1,a2,a3,List.map,List.sum_cons,List.sum_nil,add_zero,add_assoc]
lemma sc (f:X→ℝ) (t:ℝ) : ∫ x,t^(24:ℕ)*f (t • x)=t^(24:ℕ)*(t^(24:ℕ))⁻¹*∫ x,f x := by
 have d:Module.finrank ℝ X=24 := by simp [Module.finrank_pi_fintype]
 rw [integral_const_mul,Measure.integral_comp_smul,d,abs_of_nonneg (by positivity),smul_eq_mul,mul_assoc]
lemma dil {ψ} (h:states.IsState ψ) (t:ℝ) (p:0<t) : ∃ φ,states.IsState φ ∧ (∫ x,kinetic states.mass φ x+(rep x+406087149268608625/60911373090502578)*φ x^(2:ℕ))=∫ x,t^(2:ℕ)*kinetic states.mass ψ x+(t*rep x+406087149268608625/60911373090502578)*ψ x^(2:ℕ) := by
 have s (f):=sc f t
 --> s : ∀ (f : X → ℝ), ∫ (x : X), t ^ 24 * f (t • x) = t ^ 24 * (t ^ 24)⁻¹ * ∫ (x : X), f x
 simp only [mul_inv_cancel₀ (pow_ne_zero 24 p.ne'),one_mul] at s
 --> s : ∀ (f : X → ℝ), ∫ (x : X), t ^ 24 * f (t • x) = ∫ (x : X), f x
 obtain ⟨c,k,⟨a,b,d⟩,n⟩:=h
 --> c : ContDiff ℝ (↑⊤) ψ;  k : HasCompactSupport ψ;  n : ∫ (x : Fin 8 → Space), ψ x ^ 2 = 1
 --> a : (molecule 8 5 nuclei).Allowed ψ;  b : PureSpin 5 ψ;  d : HasAxialMomentum 2 ψ
 refine ⟨fun x=>t^(12:ℕ)*ψ (t • x),⟨by fun_prop,(k.comp_smul p.ne').mul_left,⟨?_,?_,?_⟩,?_⟩,?_⟩
 --> ⊢ (molecule 8 5 nuclei).Allowed fun x => t ^ 12 * ψ (t • x)
 · intro i j u w x
   --> i j : Fin 8;  u : i ≠ j;  w : ↑i < 5 ↔ ↑j < 5;  x : Fin 8 → Space
   --> ⊢ (fun x => t ^ 12 * ψ (t • x)) (x ∘ ⇑(Equiv.swap i j)) = -(fun x => t ^ 12 * ψ (t • x)) x
   exact (congrArg (t^(12:ℕ)*·) (a i j u w (t • x))).trans (mul_neg _ _)
 --> ⊢ PureSpin 5 fun x => t ^ 12 * ψ (t • x)
 · intro j u x
   --> j : Fin 8;  u : 5 ≤ ↑j;  x : Fin 8 → Space
   --> ⊢ (fun x => t ^ 12 * ψ (t • x)) x = ∑ i with ↑i < 5, (fun x => t ^ 12 * ψ (t • x)) (x ∘ ⇑(Equiv.swap i j))
   exact (congrArg (t^(12:ℕ)*·) (b j u (t • x))).trans (Finset.mul_sum _ _ _)
 --> ⊢ HasAxialMomentum 2 fun x => t ^ 12 * ψ (t • x)
 · intro θ x
   --> θ : ℝ;  x : Fin 8 → Space
   --> ⊢ (fun x => t ^ 12 * ψ (t • x)) (rotateAboutZ θ ∘ x) + (fun x => t ^ 12 * ψ (t • x)) (rotateAboutZ (-θ) ∘ x) = 2 * Real.cos (↑2 * θ) * (fun x => t ^ 12 * ψ (t • x)) x
   have r (θ):t • (rotateAboutZ θ ∘ x)=rotateAboutZ θ ∘ (t • x) := by
    ext i k; /-> i : Fin 8;  k : Fin 3  ⊢ ((t • rotateAboutZ θ ∘ x) i).ofLp k = ((rotateAboutZ θ ∘ (t • x)) i).ofLp k -/ fin_cases k <;> simp [rotateAboutZ] <;> ring
   simp only [r]
   --> ⊢ t ^ 12 * ψ (rotateAboutZ θ ∘ (t • x)) + t ^ 12 * ψ (rotateAboutZ (-θ) ∘ (t • x)) = 2 * Real.cos (↑2 * θ) * (t ^ 12 * ψ (t • x))
   linear_combination t^(12:ℕ)*d θ (t • x)
 --> ⊢ ∫ (x : Fin 8 → Space), (fun x => t ^ 12 * ψ (t • x)) x ^ 2 = 1
 · rw [←n,←s (fun x=>ψ x^(2:ℕ))]; congr 1; ext x; /-> x : Fin 8 → Space  ⊢ (fun x => t ^ 12 * ψ (t • x)) x ^ 2 = t ^ 24 * ψ (t • x) ^ 2 -/ ring
 --> ⊢ ∫ (x : Fin 8 → Space), kinetic states.mass (fun x => t ^ 12 * ψ (t • x)) x + … * (fun x => t ^ 12 * ψ (t • x)) x ^ 2 = …
 refine Eq.trans ?_ (s _)
 --> ⊢ … = ∫ (x : X), t ^ 24 * (t ^ 2 * kinetic states.mass ψ (t • x) + (t * rep (t • x) + …) * ψ (t • x) ^ 2)
 congr 1; ext x
 --> x : Fin 8 → Space
 --> ⊢ kinetic states.mass (fun x => t ^ 12 * ψ (t • x)) x + (rep x + 406087149268608625 / 60911373090502578) * (fun x => t ^ 12 * ψ (t • x)) x ^ 2 = t ^ 24 * (t ^ 2 * kinetic states.mass ψ (t • x) + (t * rep (t • x) + 406087149268608625 / 60911373090502578) * ψ (t • x) ^ 2)
 have f (u):fderiv ℝ (fun x=>t^(12:ℕ)*ψ (t • x)) x u=t^(13:ℕ)*fderiv ℝ ψ (t • x) u := by
  have q:HasFDerivAt (fun x=>t^(12:ℕ)*ψ (t • x)) _ x:=((c.differentiable (by simp) (t • x)).hasFDerivAt.comp x ((hasFDerivAt_id (𝕜:=ℝ) x).const_smul t)).const_mul (t^(12:ℕ))
  --> q : HasFDerivAt (fun x => t ^ 12 * ψ (t • x)) (t ^ 12 • fderiv ℝ ψ (t • x) ∘SL (t • ContinuousLinearMap.id ℝ (Fin 8 → Space))) x
  rw [q.fderiv]; simp; /-> ⊢ t ^ 12 * (t * (fderiv ℝ ψ (t • x)) u) = t ^ 13 * (fderiv ℝ ψ (t • x)) u -/ ring
 have g:kinetic states.mass (fun x=>t^(12:ℕ)*ψ (t • x)) x=t^(26:ℕ)*kinetic states.mass ψ (t • x) := by
  simp only [kinetic,f,Finset.mul_sum,mul_pow,←pow_mul,mul_div_assoc]
 have r:rep x=t*rep (t • x) := by
  simp only [rep,Finset.mul_sum,Pi.smul_apply,←smul_sub,norm_smul,Real.norm_of_nonneg p.le,←mul_div_assoc,mul_div_mul_left _ _ p.ne']
 rw [g,r]; /-> ⊢ t ^ 26 * kinetic states.mass ψ (t • x) + … * (fun x => t ^ 12 * ψ (t • x)) x ^ 2 = t ^ 24 * (t ^ 2 * kinetic states.mass ψ (t • x) + (t * rep (t • x) + 406087149268608625 / 60911373090502578) * ψ (t • x) ^ 2) -/ ring
lemma ql {ψ} (h:states.IsState ψ) : quantity ≤ states.energy ψ :=
 csInf_le ⟨-71.07716,by rintro _ ⟨f,h,rfl⟩; exact low h⟩ ⟨ψ,h,rfl⟩
lemma up {ψ} (h:states.IsState ψ) (q:0<quantity) : Integrable (fun x=>rep x*ψ x^(2:ℕ)) ∧ quantity ≤ ∫ x,kinetic states.mass ψ x+(rep x+406087149268608625/60911373090502578)*ψ x^(2:ℕ) := by
 have j:Integrable (fun x=>kinetic states.mass ψ x+states.potential x*ψ x^(2:ℕ)) := Integrable.of_integral_ne_zero (q.trans_le (ql h)).ne'
 have a:=integrable_finsetSum Finset.univ fun i _=>(one h i).1
 --> a : Integrable (fun a => ∑ i, A (a i) * ψ a ^ 2) volume
 have b:Integrable (fun x=>kinetic states.mass ψ x+(rep x+406087149268608625/60911373090502578)*ψ x^(2:ℕ)) := (j.add a).congr (.of_forall fun x=>by simp only [Pi.add_apply,pot,cr,←Finset.sum_mul]; /-> x : Fin 8 → Space  ⊢ kinetic states.mass ψ x + (rep x - ∑ i, A (x i) + …) * ψ x ^ 2 + (∑ i, A (x i)) * ψ x ^ 2 = kinetic states.mass ψ x + (rep x + 406087149268608625 / 60911373090502578) * ψ x ^ 2 -/ ring)
 refine ⟨((b.sub (kin h).1).sub (ii h (continuous_const (y:=(406087149268608625/60911373090502578:ℝ))))).congr (.of_forall fun x=>by simp only [Pi.sub_apply]; ring),(ql h).trans (integral_mono j b fun x=>?_)⟩
 --> x : Fin 8 → Space  ⊢ kinetic states.mass ψ x + states.potential x * ψ x ^ 2 ≤ …
 have:0 ≤ ∑ i,A (x i) := by unfold A; /-> ⊢ 0 ≤ ∑ i, (4 / ‖x i - a0‖ + 3 / ‖x i - a1‖ + 1 / ‖x i - a2‖ + 1 / ‖x i - a3‖) -/ positivity
 simp only [pot,cr]
 --> ⊢ kinetic states.mass ψ x + (rep x - ∑ i, A (x i) + …) * ψ x ^ 2 ≤ kinetic states.mass ψ x + (rep x + 406087149268608625 / 60911373090502578) * ψ x ^ 2
 nlinarith [mul_nonneg this (sq_nonneg (ψ x))]
theorem main : Facts → Claim (-71.07716) ∧ ¬Claim (6.66686) := by
 intro _
 --> a✝ : Facts
 unfold Claim
 --> ⊢ -71.07716 ≤ quantity ∧ ¬6.66686 ≤ quantity
 rcases (states.energy '' {ψ | states.IsState ψ}).eq_empty_or_nonempty with e|e
 --> e : states.energy '' {ψ | states.IsState ψ} = ∅
 · rw [quantity,Particles.groundEnergy,e]; /-> ⊢ -71.07716 ≤ sInf ∅ ∧ ¬6.66686 ≤ sInf ∅ -/ norm_num
 --> e : (states.energy '' {ψ | states.IsState ψ}).Nonempty
 refine ⟨le_csInf e (by rintro _ ⟨f,h,rfl⟩; exact low h),fun q=>?_⟩
 --> q : 6.66686 ≤ quantity  ⊢ False
 obtain ⟨_,ψ,h,-⟩:=e
 --> w✝ : ℝ;  ψ : (Fin 8 → Space) → ℝ;  h : ψ ∈ {ψ | states.IsState ψ}
 have p:0<quantity := by linarith
 let f (t:ℝ):=t^(2:ℕ)*(∫ x,kinetic states.mass ψ x)+(t*(∫ x,rep x*ψ x^(2:ℕ))+406087149268608625/60911373090502578)
 have b (t:ℝ) (u:0<t):quantity ≤ f t := by
  obtain ⟨φ,k,e⟩:=dil h t u
  --> φ : (Fin 8 → Space) → ℝ;  k : states.IsState φ
  --> e : ∫ (x : Fin 8 → Space), kinetic states.mass φ x + (rep x + 406087149268608625 / 60911373090502578) * φ x ^ 2 = ∫ (x : Fin 8 → Space), t ^ 2 * kinetic states.mass ψ x + (t * rep x + 406087149268608625 / 60911373090502578) * ψ x ^ 2
  refine ((up k p).2.trans_eq e).trans_eq ?_
  --> ⊢ ∫ (x : Fin 8 → Space), t ^ 2 * kinetic states.mass ψ x + (t * rep x + 406087149268608625 / 60911373090502578) * ψ x ^ 2 = f t
  have a:=(up h p).1.const_mul t
  --> a : Integrable (fun x => t * (rep x * ψ x ^ 2)) volume
  have b:=ii h (continuous_const (y:=(406087149268608625/60911373090502578:ℝ)))
  --> b : Integrable (fun x => 406087149268608625 / 60911373090502578 * ψ x ^ 2) volume
  simp only [add_mul,mul_assoc]
  --> ⊢ ∫ (x : Fin 8 → Space), t ^ 2 * kinetic states.mass ψ x + (t * (rep x * ψ x ^ 2) + … * ψ x ^ 2) = f t
  rw [integral_add ((kin h).1.const_mul _) (by exact a.add b),integral_add a b]
  --> ⊢ (∫ (a : Fin 8 → Space), t ^ 2 * kinetic states.mass ψ a) + ((∫ (a : X), t * (rep a * ψ a ^ 2)) + ∫ (a : X), … * ψ a ^ 2) = f t
  simp only [integral_const_mul,h.2.2.2,mul_one,f]
 have c:Continuous f := by fun_prop
 have l:quantity ≤ f 0:=ge_of_tendsto (c.continuousWithinAt (s:=Set.Ioi 0)) (eventually_nhdsWithin_of_forall b)
 norm_num [f] at l
 --> l : quantity ≤ 406087149268608625 / 60911373090502578
 linarith
```
